# H₈²⁺: excitation energy: bounds proved in Lean

## Problem

I want rigorous lower and upper bounds on an excitation energy, in hartree, of H₈²⁺ as a straight chain of 8 nuclei with neighbours about 5 bohr apart. It is the lowest energy among states with the symmetry ⁵Πg (total spin 2, orbital angular momentum ±1 about the axis, even under inversion), minus the lowest among states with the symmetry ⁵Σg⁺ (total spin 2, orbital angular momentum 0 about the axis, even under reflection in a plane that contains the axis, even under inversion). The Hamiltonian is the nonrelativistic Coulomb one, with fixed point nuclei, and the energy includes their repulsion. The Lean file below gives their positions in bohr.

## Result

The exact value is between -11.301 and 11.30101.

## The claim in Lean 4

```lean
import Mathlib

open MeasureTheory

abbrev Space := EuclideanSpace ℝ (Fin 3)

/-- `N` quantum particles: their masses, their potential energy, and a condition on their wave function. -/
structure Particles (N : ℕ) where
  mass : Fin N → ℝ
  potential : (Fin N → Space) → ℝ
  Allowed : ((Fin N → Space) → ℝ) → Prop

def Particles.IsState {N : ℕ} (S : Particles N) (ψ : (Fin N → Space) → ℝ) : Prop :=
  ContDiff ℝ (⊤ : ℕ∞) ψ ∧ HasCompactSupport ψ ∧ S.Allowed ψ ∧ ∫ x, ψ x ^ 2 = 1

noncomputable def kinetic {N : ℕ} (mass : Fin N → ℝ) (ψ : (Fin N → Space) → ℝ)
    (x : Fin N → Space) : ℝ :=
  ∑ i, ∑ k, fderiv ℝ ψ x (Pi.single i (EuclideanSpace.single k 1)) ^ 2 / (2 * mass i)

noncomputable def Particles.energy {N : ℕ} (S : Particles N) (ψ : (Fin N → Space) → ℝ) : ℝ :=
  ∫ x, (kinetic S.mass ψ x + S.potential x * ψ x ^ 2)

noncomputable def Particles.groundEnergy {N : ℕ} (S : Particles N) : ℝ :=
  sInf (S.energy '' {ψ | S.IsState ψ})

/-- The Pauli principle for electrons, of which the first `up` have spin up and the rest spin down. -/
def Pauli {N : ℕ} (up : ℕ) (ψ : (Fin N → Space) → ℝ) : Prop :=
  ∀ i j : Fin N, i ≠ j → (i.val < up ↔ j.val < up) → ∀ x, ψ (x ∘ Equiv.swap i j) = -ψ x

/-- The Coulomb energy of electrons at `x`, among nuclei given as (charge, position). -/
noncomputable def coulomb {N : ℕ} (nuclei : List (ℝ × Space)) (x : Fin N → Space) : ℝ :=
  ∑ i, ((∑ j ∈ Finset.Iio i, 1 / ‖x i - x j‖) - (nuclei.map fun n => n.1 / ‖x i - n.2‖).sum)

/-- The Coulomb repulsion of the nuclei, with each pair counted once. -/
noncomputable def nuclearRepulsion : List (ℝ × Space) → ℝ
  | [] => 0
  | n :: rest => (rest.map fun m => n.1 * m.1 / ‖n.2 - m.2‖).sum + nuclearRepulsion rest

/-- `N` electrons, `up` of them with spin up, among fixed nuclei. -/
noncomputable def molecule (N up : ℕ) (nuclei : List (ℝ × Space)) : Particles N where
  mass _ := 1
  potential x := coulomb nuclei x + nuclearRepulsion nuclei
  Allowed := Pauli up

/-- The same particles, with a further condition on their wave function. -/
def Particles.restrict {N : ℕ} (S : Particles N) (P : ((Fin N → Space) → ℝ) → Prop) : Particles N :=
  { S with Allowed := fun ψ => S.Allowed ψ ∧ P ψ }

/-- The same particles, with `V` added to their potential energy. -/
def Particles.perturb {N : ℕ} (S : Particles N) (V : (Fin N → Space) → ℝ) : Particles N :=
  { S with potential := fun x => S.potential x + V x }

/-- The energy levels, by the min-max principle. They are counted from 0, with multiplicity. -/
noncomputable def Particles.level {N : ℕ} (S : Particles N) (k : ℕ) : ℝ :=
  sInf {E | ∃ ψ : Fin (k + 1) → (Fin N → Space) → ℝ, ∀ c : Fin (k + 1) → ℝ, ∑ a, c a ^ 2 = 1 →
    S.IsState (∑ a, c a • ψ a) ∧ S.energy (∑ a, c a • ψ a) ≤ E}

noncomputable def mean {N : ℕ} (f ψ : (Fin N → Space) → ℝ) : ℝ :=
  ∫ x, f x * ψ x ^ 2

/-- The value of `A` in the ground state, or its least value if there are several: the lower limit of
`A ψ` as the energy of `ψ` tends to the lowest. -/
noncomputable def Particles.groundValue {N : ℕ} (S : Particles N) (A : ((Fin N → Space) → ℝ) → ℝ) : ℝ :=
  sSup {a | ∃ ε > 0, ∀ ψ, S.IsState ψ → S.energy ψ ≤ S.groundEnergy + ε → a ≤ A ψ}

/-- Fock's condition that the spin can't be raised. With `Pauli up`, it makes the total spin exactly `up - N / 2`. -/
def PureSpin {N : ℕ} (up : ℕ) (ψ : (Fin N → Space) → ℝ) : Prop :=
  ∀ j : Fin N, up ≤ j.val → ∀ x, ψ x = ∑ i : Fin N with i.val < up, ψ (x ∘ Equiv.swap i j)

/-- Applying `g` to all the positions at once multiplies `ψ` by `s`. -/
def HasSign {N : ℕ} (g : Space → Space) (s : ℝ) (ψ : (Fin N → Space) → ℝ) : Prop :=
  ∀ x, ψ (g ∘ x) = s * ψ x

noncomputable def rotateAboutZ (θ : ℝ) (r : Space) : Space :=
  !₂[Real.cos θ * r 0 - Real.sin θ * r 1, Real.sin θ * r 0 + Real.cos θ * r 1, r 2]

/-- `ψ` combines only the total orbital angular momenta `m` and `-m` about the z axis. -/
def HasAxialMomentum {N : ℕ} (m : ℕ) (ψ : (Fin N → Space) → ℝ) : Prop :=
  ∀ θ x, ψ (rotateAboutZ θ ∘ x) + ψ (rotateAboutZ (-θ) ∘ x) = 2 * Real.cos (m * θ) * ψ x

noncomputable def nuclei : List (ℝ × Space) :=
  [(1, !₂[0, 0, -17.5]), (1, !₂[0, 0, -12.5]), (1, !₂[0, 0, -7.5]),
   (1, !₂[0, 0, -2.5]), (1, !₂[0, 0, 2.5]), (1, !₂[0, 0, 7.5]),
   (1, !₂[0, 0, 12.5]), (1, !₂[0, 0, 17.5])]

noncomputable def reference : Particles 6 :=
  (molecule 6 5 nuclei).restrict fun ψ =>
    PureSpin 5 ψ ∧
    HasAxialMomentum 0 ψ ∧
    HasSign (fun r => !₂[r 0, -r 1, r 2]) 1 ψ ∧
    HasSign (fun r => -r) 1 ψ

noncomputable def states : Particles 6 :=
  (molecule 6 5 nuclei).restrict fun ψ =>
    PureSpin 5 ψ ∧
    HasAxialMomentum 1 ψ ∧
    HasSign (fun r => -r) 1 ψ

noncomputable def quantity : ℝ :=
  states.groundEnergy - reference.groundEnergy

def Claim (bound : ℝ) : Prop :=
  bound ≤ quantity
```

## Numerical facts

These assertions were checked in ball arithmetic. The proof assumes them, as the proposition `Facts` about exact real numbers, with their definitions in the namespace `Numerics`. A body of `...` stands for an array in the certificate.

```python
def p(s: Real) -> Real:
    return max(1-s/5,0)
def v(s: Real) -> Real:
    return 1/max(s,5)+0.4*p(s)
def d(n: Nat, a: Nat) -> Real:
    return abs(real(n)/10000-5*real(a))-0.0001
assert all(sum(v(d(n,a)) for a in range(8))+sum(p(d(n,a))**2 for a in range(8))**2/2 <= 1.8835 for n in range(350001))
```

## Proof

Comments that start with `-->` or `/->` are Lean's own output: what is new in the first goal and its hypotheses before the next tactic, apart from very long entries. In them, … is a subterm that hasn't changed since that goal or hypothesis was last shown.

```lean
noncomputable section
open Filter Topology Numerics
abbrev X := Fin 6 → Space
lemma p0 (s) : 0≤p s := le_max_right _ _
lemma pm {s t} (h:s≤t) : p t≤p s := by unfold p; /-> ⊢ max (1 - t / 5) 0 ≤ max (1 - s / 5) 0 -/ gcongr
lemma num (H:Facts) (z:ℝ) (s:Fin 8→ℝ) (h:∀a:Fin 8,|z-5*(a:ℕ)|≤ s a) :
 ∑a,v (s a)+(∑a,p (s a)^2)^2/2≤1.8835 := by
 let w:=max 0 (min z 35)
 have w0:0≤w*10000 := by positivity
 have A:=Nat.floor_le w0
 --> A : ↑⌊w * 10000⌋₊ ≤ w * 10000
 have B:=Nat.lt_floor_add_one (w*10000)
 --> B : w * 10000 < ↑⌊w * 10000⌋₊ + 1
 have K:=H.1 ⌊w*10000⌋₊ (by
  --> ⊢ ⌊w * 10000⌋₊ < 350001
  try rw [Finset.mem_range]
  rw [Nat.floor_lt w0];push_cast;/-> ⊢ w * 10000 < 350001 -/ grind)
 --> K : ∑ a ∈ Finset.range 8, v (d ⌊w * 10000⌋₊ a) + (∑ a ∈ Finset.range 8, p (d ⌊w * 10000⌋₊ a) ^ 2) ^ 2 / 2 ≤ 1.8835
 generalize ⌊w*10000⌋₊=n at *
 --> n : ℕ;  A : ↑n ≤ w * 10000;  B : w * 10000 < ↑n + 1
 --> K : ∑ a ∈ Finset.range 8, v (d n a) + (∑ a ∈ Finset.range 8, p (d n a) ^ 2) ^ 2 / 2 ≤ 1.8835
 have L (a:Fin 8):d n a≤ s a := by
  have:=h a
  --> this : |z - 5 * ↑↑a| ≤ s a
  have:((a:ℕ):ℝ)≤7 := by exact_mod_cast a.is_le
  have:(0:ℝ)≤(a:ℕ) := by positivity
  unfold d
  --> ⊢ |↑n / 10000 - 5 * ↑↑a| - 1e-4 ≤ s a
  grind [abs]
 simp only [Finset.sum_range] at K
 --> K : ∑ i, v (d n ↑i) + (∑ i, p (d n ↑i) ^ 2) ^ 2 / 2 ≤ 1.8835
 refine le_trans ?_ K
 --> ⊢ ∑ a, v (s a) + (∑ a, p (s a) ^ 2) ^ 2 / 2 ≤ ∑ i, v (d n ↑i) + (∑ i, p (d n ↑i) ^ 2) ^ 2 / 2
 gcongr with a _ a _
 --> a : Fin 8;  a✝ : a ∈ Finset.univ  ⊢ v (s a) ≤ v (d n ↑a)
 · unfold v;have:=pm (L a);have:=L a;/-> this✝ : p (s a) ≤ p (d n ↑a);  this : d n ↑a ≤ s a  ⊢ 1 / max (s a) 5 + 0.4 * p (s a) ≤ 1 / max (d n ↑a) 5 + 0.4 * p (d n ↑a) -/ gcongr
 --> a : Fin 8;  a✝ : a ∈ Finset.univ  ⊢ 0 ≤ p (s a)
 · exact p0 _
 --> a : Fin 8;  a✝ : a ∈ Finset.univ  ⊢ p (s a) ≤ p (d n ↑a)
 · exact pm (L a)
lemma dm (x:ℝ):HasDerivAt (fun x:ℝ=>max x 0^2) (2*max x 0) x := …  -- left out, as it's proved elsewhere
def g (s:ℝ):=p s^2/s
def q (s:ℝ):=(0.4*p s*s+p s^2)/s^3
@[fun_prop] lemma pc:Continuous p := by unfold p;/-> ⊢ Continuous fun s => max (1 - s / 5) 0 -/ fun_prop
lemma dg {s} (h:0<s):HasDerivAt g (-q s*s) s := by
 apply (((dm _).comp s (((hasDerivAt_id' s).div_const 5).const_sub 1)).div (hasDerivAt_id' s) h.ne').congr_deriv
 --> ⊢ (2 * max (1 - s / 5) 0 * -(1 / 5) * s - ((fun x => max x 0 ^ 2) ∘ fun x => 1 - x / 5) s * 1) / s ^ 2 = -q s * s
 simp only [q,p,Function.comp];generalize max (1-s/5) 0=m;field_simp;/-> m : ℝ  ⊢ m * (-(2 * s) - m * 5) = -(m * 5 * (s * 0.4 + m)) -/ ring
lemma gv {s} (h:0<s):3*g s-q s*s^2=2*(1/s-v s) := by
 unfold g q v p
 --> ⊢ 3 * (max (1 - s / 5) 0 ^ 2 / s) - (0.4 * max (1 - s / 5) 0 * s + max (1 - s / 5) 0 ^ 2) / s ^ 3 * s ^ 2 = 2 * (1 / s - (1 / max s 5 + 0.4 * max (1 - s / 5) 0))
 rcases le_total s 5 with k|k
 --> k : s ≤ 5
 · rw [max_eq_right k,max_eq_left (by linarith)];field_simp;/-> ⊢ (5 - s) * (3 * (5 - s) - (s * 5 * 0.4 + (5 - s))) = 5 * 2 * (5 - s * (1 + (5 - s) * 0.4)) -/ ring
 --> k : 5 ≤ s
 · rw [max_eq_left k,max_eq_right (by linarith)];/-> ⊢ 3 * (0 ^ 2 / s) - (0.4 * 0 * s + 0 ^ 2) / s ^ 3 * s ^ 2 = 2 * (1 / s - (1 / s + 0.4 * 0)) -/ simp
def S (e:ℝ) (r:Space):=√(∑k,r k^2+e)
lemma Sp {e} (h:0<e) (r):0<S e r := by unfold S;positivity
lemma Sq {e} (h:0<e) (r):S e r^2=‖r‖^2+e := by
 rw [S,Real.sq_sqrt (by positivity),EuclideanSpace.real_norm_sq_eq]
lemma Sn {e} (h:0<e) (r):‖r‖≤S e r := by nlinarith [Sp h r,Sq h r]
@[fun_prop] lemma Sc (e):Continuous (S e) := by unfold S;/-> ⊢ Continuous fun r => √(∑ k, r.ofLp k ^ 2 + e) -/ fun_prop
lemma dl {e} (h:0<e) (r:Space) (k):HasDerivAt (fun t:ℝ=>g (S e (r+t•EuclideanSpace.single k 1))*(r k+t)) (g (S e r)-q (S e r)*r k^2) 0 := by
 have E (t:ℝ):S e (r+t•EuclideanSpace.single k 1)=√((r k+t)^2+(∑k,r k^2+e-r k^2)) := by
  unfold S;congr 1;/-> ⊢ ∑ k_1, (r + t • EuclideanSpace.single k 1).ofLp k_1 ^ 2 + e = (r.ofLp k + t) ^ 2 + … -/ fin_cases k <;> simp [Fin.sum_univ_three] <;> ring
 have A:=(hasDerivAt_id' (0:ℝ)).const_add (r k)
 --> A : HasDerivAt (fun x => r.ofLp k + x) 1 0
 have B:=((A.fun_pow 2).add_const (∑k,r k^2+e-r k^2)).sqrt (by simp;/-> ⊢ ¬∑ x, r.ofLp x ^ 2 + e = 0 -/ positivity)
 --> B : HasDerivAt (fun y => √((r.ofLp k + y) ^ 2 + (∑ k, r.ofLp k ^ 2 + e - r.ofLp k ^ 2))) (↑2 * (r.ofLp k + 0) ^ (2 - 1) * 1 / (2 * √((r.ofLp k + 0) ^ 2 + (∑ k, r.ofLp k ^ 2 + e - r.ofLp k ^ 2)))) 0
 simp only [←E] at B
 --> B : HasDerivAt (fun y => S e (r + y • EuclideanSpace.single k 1)) (↑2 * (r.ofLp k + 0) ^ (2 - 1) * 1 / (2 * S e (r + 0 • EuclideanSpace.single k 1))) 0
 apply (((dg (Sp h (r+(0:ℝ)•EuclideanSpace.single k 1))).comp (0:ℝ) B).mul A).congr_deriv
 --> ⊢ -q (S e (r + 0 • EuclideanSpace.single k 1)) * S e (r + 0 • EuclideanSpace.single k 1) * (↑2 * (r.ofLp k + 0) ^ (2 - 1) * 1 / (2 * S e (r + 0 • EuclideanSpace.single k 1))) * (r.ofLp k + 0) + (g ∘ fun y => S e (r + y • EuclideanSpace.single k 1)) 0 * 1 = g (S e r) - q (S e r) * r.ofLp k ^ 2
 have:=Sp h r
 --> this : 0 < S e r
 simp;field_simp;/-> ⊢ -(q (S e r) * r.ofLp k ^ 2) + g (S e r) = g (S e r) - q (S e r) * r.ofLp k ^ 2 -/ ring
def ee (i:Fin 6) (k:Fin 3):X:=Pi.single i (EuclideanSpace.single k 1)
def R (a:Fin 8):Space:=!₂[0,0,5*(a:ℕ)-17.5]
instance : (volume:Measure X).IsAddHaarMeasure := Measure.pi.isAddHaarMeasure _
section
variable {f:X→ℝ} (c:ContDiff ℝ (⊤:ℕ∞) f) (s:HasCompactSupport f)
include c s
lemma I {G:X→ℝ} (h:Continuous G):Integrable fun x=>G x*f x^2 :=
 (h.mul (c.continuous.pow 2)).integrable_of_hasCompactSupport (s.mono (by intro x;simp))
omit s in
lemma Dc (u):Continuous fun x=>fderiv ℝ f x u := (c.continuous_fderiv (by simp)).clm_apply continuous_const
lemma J (u):Integrable fun x=>fderiv ℝ f x u^2 :=
 ((Dc c u).pow 2).integrable_of_hasCompactSupport ((s.fderiv_apply ℝ u).mono (by intro x;/-> x : X  ⊢ x ∈ Function.support ((fun x => (fderiv ℝ f x) u) ^ 2) → x ∈ Function.support fun x => (fderiv ℝ f x) u -/ simp))
lemma KI:Integrable (kinetic (fun _=>1) f) :=
 integrable_finset_sum _ fun _ _=>integrable_finset_sum _ fun _ _=>(J c s _).div_const _
lemma ibp (u) {F G:X→ℝ} (a:Continuous F) (b:Continuous G) (h:∀x,HasLineDerivAt ℝ F (G x) x u):
 ∫x,(G x-F x^2)*f x^2≤∫x,fderiv ℝ f x u^2 := by
 have A:Integrable fun x=>F x*(2*f x*fderiv ℝ f x u) :=
  (a.mul ((continuous_const.mul c.continuous).mul (Dc c u))).integrable_of_hasCompactSupport (s.mono (by intro x;simp;/-> x : X  ⊢ ¬F x = 0 → ¬f x = 0 → ¬(fderiv ℝ f x) u = 0 → ¬f x = 0 -/ tauto))
 have B:∫x,F x*(2*f x*fderiv ℝ f x u)= -∫x,G x*f x^2 := by
  apply integral_bilinear_hasLineDerivAt_right_eq_neg_left_of_integrable (B:=ContinuousLinearMap.mul ℝ ℝ) (v:=u) (I c s b) A (I c s a)
  --> ⊢ ∀ x ∈ tsupport fun x => f x ^ 2, HasLineDerivAt ℝ F (G x) x u
  · intros;/-> a✝ : x✝ ∈ tsupport fun x => f x ^ 2  ⊢ HasLineDerivAt ℝ F (G x✝) x✝ u -/ apply h
  --> ⊢ ∀ x ∈ tsupport F, HasLineDerivAt ℝ (fun x => f x ^ 2) (2 * f x * (fderiv ℝ f x) u) x u
  · intro x _
    --> x : X;  a✝ : x ∈ tsupport F
    simpa using ((c.differentiable (by simp) x).hasFDerivAt.pow 2).hasLineDerivAt u
 have C:=integral_mono (I c s (G:=fun x=>G x-F x^2) (by fun_prop)) ((J c s u).add (A.add (I c s b))) (fun x=>by dsimp;/-> x : X  ⊢ (G x - F x ^ 2) * f x ^ 2 ≤ (fderiv ℝ f x) u ^ 2 + (F x * (2 * f x * (fderiv ℝ f x) u) + G x * f x ^ 2) -/ nlinarith [sq_nonneg (fderiv ℝ f x u+F x*f x)])
 --> C : ∫ (x : X), (G x - F x ^ 2) * f x ^ 2 ≤ ∫ (x : X), ((fun x => (fderiv ℝ f x) u ^ 2) + ((fun x => F x * (2 * f x * (fderiv ℝ f x) u)) + fun x => G x * f x ^ 2)) x
 rw [integral_add' (J c s u) (A.add (I c s b)),integral_add' A (I c s b)] at C
 --> C : … ≤ (∫ (a : X), (fderiv ℝ f a) u ^ 2) + ((∫ (a : X), F a * (2 * f a * (fderiv ℝ f a) u)) + ∫ (a : X), G a * f a ^ 2)
 linarith
lemma reg (H:Facts) (N:∫x,f x^2=1) (i) {e:ℝ} (h:0<e):
 ∫x,(∑a,‖x i-R a‖/(‖x i-R a‖^2+e))*f x^2≤(∑k,∫x,fderiv ℝ f x (ee i k)^2)/2+1.8835 := by
 let F (k) (x:X):=∑a,g (S e (x i-R a))*(x i-R a) k
 let G (k) (x:X):=∑a,(g (S e (x i-R a))-q (S e (x i-R a))*(x i-R a) k^2)
 have ne (r):=(Sp h r).ne'
 --> ne : ∀ (r : Space), S e r ≠ 0
 have a (k):Continuous (F k) := by unfold F g;/-> ⊢ Continuous fun x => ∑ a, p (S e (x i - R a)) ^ 2 / S e (x i - R a) * (x i - R a).ofLp k -/ fun_prop (disch:=simp [ne])
 have b (k):Continuous (G k) := by unfold G g q;/-> ⊢ Continuous fun x => ∑ a, (p (S e (x i - R a)) ^ 2 / S e (x i - R a) - (0.4 * p (S e (x i - R a)) * S e (x i - R a) + p (S e (x i - R a)) ^ 2) / S e (x i - R a) ^ 3 * (x i - R a).ofLp k ^ 2) -/ fun_prop (disch:=simp [ne])
 have A:=Finset.sum_le_sum (s:=.univ) fun k _=>ibp c s (ee i k) (a k) (b k) (fun x=>by
  --> k : Fin 3;  x✝ : k ∈ Finset.univ;  x : X  ⊢ HasLineDerivAt ℝ (F k) (G k x) x (ee i k)
  apply HasDerivAt.fun_sum;intro a _
  --> a : Fin 8;  a✝ : a ∈ Finset.univ
  --> ⊢ HasDerivAt (fun y => g (S e ((x + y • ee i k) i - R a)) * ((x + y • ee i k) i - R a).ofLp k) (g (S e (x i - R a)) - q (S e (x i - R a)) * (x i - R a).ofLp k ^ 2) 0
  simpa [ee,add_sub_right_comm] using dl h (x i-R a) k)
 --> A : ∑ i, ∫ (x : X), (G i x - F i x ^ 2) * f x ^ 2 ≤ ∑ i_1, ∫ (x : X), (fderiv ℝ f x) (ee i i_1) ^ 2
 have B (k):Integrable fun x=>(G k x-F k x^2)*f x^2:=I c s ((b k).sub ((a k).pow 2))
 rw [←integral_finset_sum _ fun k _=>B k] at A
 --> A : ∫ (a : X), ∑ i, (G i a - F i a ^ 2) * f a ^ 2 ≤ ∑ i_1, ∫ (x : X), (fderiv ℝ f x) (ee i i_1) ^ 2
 have C:=(integrable_finset_sum .univ fun k _=>B k).div_const 2
 --> C : Integrable (fun x => (∑ i, (G i x - F i x ^ 2) * f x ^ 2) / 2) volume
 have D:=I c s (continuous_const (y:=1.8835))
 --> D : Integrable (fun x => 1.8835 * f x ^ 2) volume
 refine (integral_mono_of_nonneg (.of_forall fun x=>by dsimp;positivity) (C.add D) (.of_forall fun x=>?_)).trans ?_
 swap
 --> ⊢ ∫ (a : X), ((fun x => (∑ i, (G i x - F i x ^ 2) * f x ^ 2) / 2) + fun x => 1.8835 * f x ^ 2) a ≤ …
 · rw [integral_add' C D,integral_div,integral_const_mul,N];/-> ⊢ (∫ (a : X), ∑ i, (G i a - F i a ^ 2) * f a ^ 2) / 2 + 1.8835 * 1 ≤ … -/ linarith
 --> x : X  ⊢ … ≤ ((fun x => (∑ i, (G i x - F i x ^ 2) * f x ^ 2) / 2) + fun x => 1.8835 * f x ^ 2) x
 simp only [Pi.add_apply,←Finset.sum_mul]
 --> ⊢ … ≤ (∑ i, (G i x - F i x ^ 2)) * f x ^ 2 / 2 + 1.8835 * f x ^ 2
 rw [mul_div_right_comm,←add_mul]
 --> ⊢ (∑ a, ‖x i - R a‖ / (‖x i - R a‖ ^ 2 + e)) * f x ^ 2 ≤ ((∑ i, (G i x - F i x ^ 2)) / 2 + 1.8835) * f x ^ 2
 refine mul_le_mul_of_nonneg_right ?_ (sq_nonneg _)
 --> ⊢ ∑ a, ‖x i - R a‖ / (‖x i - R a‖ ^ 2 + e) ≤ (∑ i, (G i x - F i x ^ 2)) / 2 + 1.8835
 have U:=num H (x i 2+17.5) (fun a=>S e (x i-R a)) (fun a=>by
  --> a : Fin 8  ⊢ |(x i).ofLp 2 + 17.5 - 5 * ↑↑a| ≤ S e (x i - R a)
  refine le_trans (le_of_eq ?_) ((PiLp.norm_apply_le _ 2).trans (Sn h _))
  --> ⊢ |(x i).ofLp 2 + 17.5 - 5 * ↑↑a| = ‖(x i - R a).ofLp 2‖
  simp [R];congr 1;/-> ⊢ (x i).ofLp 2 + 17.5 - 5 * ↑↑a = (x i).ofLp 2 - (5 * ↑↑a - 17.5) -/ ring)
 --> U : ∑ a, v (S e (x i - R a)) + (∑ a, p (S e (x i - R a)) ^ 2) ^ 2 / 2 ≤ 1.8835
 have V:‖∑a,g (S e (x i-R a))•(x i-R a)‖≤∑a,p (S e (x i-R a))^2 := by
  apply norm_sum_le_of_le;intro a _;generalize x i-R a=r
  --> a : Fin 8;  a✝ : a ∈ Finset.univ;  r : Space  ⊢ ‖g (S e r) • r‖ ≤ p (S e r) ^ 2
  have:=Sp h r
  --> this : 0 < S e r
  rw [norm_smul,g,Real.norm_of_nonneg (by positivity),div_mul_eq_mul_div,div_le_iff₀ this]
  --> ⊢ p (S e r) ^ 2 * ‖r‖ ≤ p (S e r) ^ 2 * S e r
  gcongr;/-> ⊢ ‖r‖ ≤ S e r -/ exact Sn h r
 have W:∑k,F k x^2≤(∑a,p (S e (x i-R a))^2)^2 := by
  simpa [EuclideanSpace.real_norm_sq_eq,F] using pow_le_pow_left₀ (norm_nonneg _) V 2
 have Y:∑a,2*(‖x i-R a‖/(‖x i-R a‖^2+e)-v (S e (x i-R a)))≤∑k,G k x := by
  unfold G;rw [Finset.sum_comm];apply Finset.sum_le_sum;intro a _;generalize x i-R a=r
  --> a : Fin 8;  a✝ : a ∈ Finset.univ;  r : Space
  --> ⊢ 2 * (‖r‖ / (‖r‖ ^ 2 + e) - v (S e r)) ≤ ∑ x, (g (S e r) - q (S e r) * r.ofLp x ^ 2)
  have P:=Sp h r
  --> P : 0 < S e r
  have:=p0 (S e r)
  --> this : 0 ≤ p (S e r)
  have:0≤q (S e r)*e := by unfold q;/-> ⊢ 0 ≤ (0.4 * p (S e r) * S e r + p (S e r) ^ 2) / S e r ^ 3 * e -/ positivity
  have l:‖r‖/S e r^2≤1/S e r := by field_simp;exact Sn h r
  have m:=gv P
  --> m : 3 * g (S e r) - q (S e r) * S e r ^ 2 = 2 * (1 / S e r - v (S e r))
  rw [Sq h] at l m
  --> l : ‖r‖ / (‖r‖ ^ 2 + e) ≤ 1 / S e r
  --> m : 3 * g (S e r) - q (S e r) * (‖r‖ ^ 2 + e) = 2 * (1 / S e r - v (S e r))
  rw [EuclideanSpace.real_norm_sq_eq] at m
  --> m : 3 * g (S e r) - q (S e r) * (∑ i, r.ofLp i ^ 2 + e) = 2 * (1 / S e r - v (S e r))
  simp only [Fin.sum_univ_three] at m ⊢;/-> m : 3 * g (S e r) - q (S e r) * (r.ofLp 0 ^ 2 + r.ofLp 1 ^ 2 + r.ofLp 2 ^ 2 + e) = 2 * (1 / S e r - v (S e r))  ⊢ … ≤ g (S e r) - q (S e r) * r.ofLp 0 ^ 2 + (g (S e r) - q (S e r) * r.ofLp 1 ^ 2) + (g (S e r) - q (S e r) * r.ofLp 2 ^ 2) -/ linarith
 rw [←Finset.mul_sum,Finset.sum_sub_distrib] at Y
 --> Y : 2 * (∑ x_1, ‖x i - R x_1‖ / (‖x i - R x_1‖ ^ 2 + e) - ∑ x_1, v (S e (x i - R x_1))) ≤ ∑ k, G k x
 rw [Finset.sum_sub_distrib]
 --> ⊢ ∑ a, ‖x i - R a‖ / (‖x i - R a‖ ^ 2 + e) ≤ (∑ x_1, G x_1 x - ∑ x_1, F x_1 x ^ 2) / 2 + 1.8835
 linarith
lemma att (H:Facts) (N:∫x,f x^2=1) (i):Integrable (fun x=>(∑a,1/‖x i-R a‖)*f x^2) ∧
 ∫x,(∑a,1/‖x i-R a‖)*f x^2≤(∑k,∫x,fderiv ℝ f x (ee i k)^2)/2+1.8835 := by
 let F (n:ℕ) (x:X):=(∑a,‖x i-R a‖/(‖x i-R a‖^2+1/(n+1)))*f x^2
 let G (x:X):=(∑a,1/‖x i-R a‖)*f x^2
 have A (n):Integrable (F n):=I c s (by fun_prop (disch:=intros;/-> n : ℕ;  i : Fin 8;  a✝ : i ∈ Finset.univ;  x✝ : X  ⊢ ‖x✝ i✝ - R i‖ ^ 2 + 1 / (↑n + 1) ≠ 0 -/ positivity))
 have B (x):Tendsto (F · x) atTop (𝓝 (G x)) := by
  apply Tendsto.mul_const;apply tendsto_finset_sum;intro a _
  --> a : Fin 8;  a✝ : a ∈ Finset.univ
  --> ⊢ Tendsto (fun b => ‖x i - R a‖ / (‖x i - R a‖ ^ 2 + 1 / (↑b + 1))) atTop (𝓝 (1 / ‖x i - R a‖))
  generalize ‖x i-R a‖=r
  --> r : ℝ  ⊢ Tendsto (fun b => r / (r ^ 2 + 1 / (↑b + 1))) atTop (𝓝 (1 / r))
  by_cases h:r=0
  --> h : r = 0
  · simp [h]
  --> h : ¬r = 0
  rw [show 1/r=r/(r^2+0) by grind]
  --> ⊢ Tendsto (fun b => r / (r ^ 2 + 1 / (↑b + 1))) atTop (𝓝 (r / (r ^ 2 + 0)))
  exact tendsto_const_nhds.div (tendsto_one_div_add_atTop_nhds_zero_nat.const_add _) (by simpa)
 have M:=aestronglyMeasurable_of_tendsto_ae _ (fun n=>(A n).1) (.of_forall B)
 --> M : AEStronglyMeasurable G volume
 have P:0≤ᵐ[volume] G:=.of_forall fun x=>by dsimp [G];/-> x : X  ⊢ 0 ≤ (∑ a, 1 / ‖x i - R a‖) * f x ^ 2 -/ positivity
 have C:=lintegral_liminf_le' (u:=atTop) fun n=>(A n).aemeasurable.ennreal_ofReal
 --> C : ∫⁻ (a : X), liminf (fun i => ENNReal.ofReal (F i a)) atTop ≤ liminf (fun i => ∫⁻ (a : X), ENNReal.ofReal (F i a)) atTop
 simp only [fun x=>(ENNReal.tendsto_ofReal (B x)).liminf_eq] at C
 --> C : ∫⁻ (a : X), ENNReal.ofReal (G a) ≤ liminf (fun i => ∫⁻ (a : X), ENNReal.ofReal (F i a)) atTop
 have D:=C.trans (liminf_le_of_frequently_le' (.of_forall fun n=>
  (ofReal_integral_eq_lintegral_ofReal (A n) (.of_forall fun x=>by dsimp [F];positivity)).ge.trans (ENNReal.ofReal_le_ofReal (reg c s H N i (by positivity)))))
 --> D : ∫⁻ (a : X), ENNReal.ofReal (G a) ≤ ENNReal.ofReal ((∑ k, ∫ (x : X), (fderiv ℝ f x) (ee i k) ^ 2) / 2 + 1.8835)
 refine ⟨⟨M,(hasFiniteIntegral_iff_ofReal P).2 (D.trans_lt ENNReal.ofReal_lt_top)⟩,?_⟩
 --> ⊢ ∫ (x : X), (∑ a, 1 / ‖x i - R a‖) * f x ^ 2 ≤ (∑ k, ∫ (x : X), (fderiv ℝ f x) (ee i k) ^ 2) / 2 + 1.8835
 exact (integral_eq_lintegral_of_nonneg_ae P M).le.trans (ENNReal.toReal_le_of_le_ofReal (by positivity) D)
end
def Z:=nuclearRepulsion nuclei
lemma nz (a b:ℝ):‖(!₂[0,0,a]:Space)-!₂[0,0,b]‖=|a-b| := by
 simp [EuclideanSpace.norm_eq,Fin.sum_univ_three,Real.sqrt_sq_eq_abs]
lemma Zb:0≤Z ∧ Z≤3 := by norm_num [Z,nuclei,nuclearRepulsion,nz]
def W (x:X):=∑i,∑j∈Finset.Iio i,1/‖x i-x j‖
abbrev M:=molecule 6 5 nuclei
lemma pot (x):M.potential x=W x-∑i,∑a,1/‖x i-R a‖+Z := by
 simp only [M,molecule,coulomb,Finset.sum_sub_distrib,W,Z]
 --> ⊢ ∑ x_1, ∑ j < x_1, 1 / ‖x x_1 - x j‖ - ∑ x_1, (List.map (fun n => n.1 / ‖x x_1 - n.2‖) nuclei).sum + nuclearRepulsion nuclei = ∑ x_1, ∑ j < x_1, 1 / ‖x x_1 - x j‖ - ∑ i, ∑ a, 1 / ‖x i - R a‖ + nuclearRepulsion nuclei
 congr 3;ext i;/-> i : Fin 6  ⊢ (List.map (fun n => n.1 / ‖x i - n.2‖) nuclei).sum = ∑ a, 1 / ‖x i - R a‖ -/ norm_num [nuclei,R,Fin.sum_univ_succ]
lemma bd (H:Facts) {P f} (h:(M.restrict P).IsState f):Z-11.301≤M.energy f ∧ M.energy f≤Z+(∫x,kinetic (fun _=>1) f x)+∫x,W x*f x^2 := by
 obtain ⟨c,s,-,N⟩:=h
 --> c : ContDiff ℝ (↑⊤) f;  s : HasCompactSupport f;  N : ∫ (x : Fin 6 → Space), f x ^ 2 = 1
 have A:=att c s H N
 --> A : ∀ (i : Fin 6), Integrable (fun x => (∑ a, 1 / ‖x i - R a‖) * f x ^ 2) volume ∧ ∫ (x : X), (∑ a, 1 / ‖x i - R a‖) * f x ^ 2 ≤ (∑ k, ∫ (x : X), (fderiv ℝ f x) (ee i k) ^ 2) / 2 + 1.8835
 have B:=integrable_finset_sum .univ fun i _=>(A i).1
 --> B : Integrable (fun a => ∑ i, (∑ a_1, 1 / ‖a i - R a_1‖) * f a ^ 2) volume
 have C:=I c s (continuous_const (y:=Z))
 --> C : Integrable (fun x => Z * f x ^ 2) volume
 have K:=KI c s
 --> K : Integrable (kinetic (fun x => 1) f) volume
 have D:=(C.add K).sub B
 --> D : Integrable ((fun x => Z * f x ^ 2) + kinetic (fun x => 1) f - fun a => ∑ i, (∑ a_1, 1 / ‖a i - R a_1‖) * f a ^ 2) volume
 have L:=Finset.sum_le_sum (s:=.univ) fun i _=>(A i).2
 --> L : ∑ i, ∫ (x : X), (∑ a, 1 / ‖x i - R a‖) * f x ^ 2 ≤ ∑ i, ((∑ k, ∫ (x : X), (fderiv ℝ f x) (ee i k) ^ 2) / 2 + 1.8835)
 have T:∫x,kinetic (fun _=>1) f x=∑i,(∑k,∫x,fderiv ℝ f x (ee i k)^2)/2 := by
  unfold kinetic
  --> ⊢ ∫ (x : Fin 6 → Space), ∑ i, ∑ k, (fderiv ℝ f x) (Pi.single i (EuclideanSpace.single k 1)) ^ 2 / (2 * (fun x => 1) i) = …
  rw [integral_finset_sum _ fun _ _=>integrable_finset_sum _ fun _ _=>(J c s _).div_const _]
  --> ⊢ ∑ i, ∫ (a : X), ∑ i_1, (fderiv ℝ f a) (Pi.single i (EuclideanSpace.single i_1 1)) ^ 2 / (2 * (fun x => 1) i) = …
  congr 1;ext i
  --> i : Fin 6
  --> ⊢ ∫ (a : X), ∑ i_1, (fderiv ℝ f a) (Pi.single i (EuclideanSpace.single i_1 1)) ^ 2 / (2 * (fun x => 1) i) = (∑ k, ∫ (x : Fin 6 → Space), (fderiv ℝ f x) (ee i k) ^ 2) / 2
  rw [integral_finset_sum _ fun _ _=>(J c s _).div_const _]
  --> ⊢ ∑ i_1, ∫ (a : X), … = …
  simp [integral_div,Finset.sum_div,ee]
 --> T : ∫ (x : Fin 6 → Space), kinetic (fun x => 1) f x = ∑ i, (∑ k, ∫ (x : Fin 6 → Space), (fderiv ℝ f x) (ee i k) ^ 2) / 2
 rw [←integral_finset_sum _ fun i _=>(A i).1,Finset.sum_add_distrib,←T,show ∑_:Fin 6,(1.8835:ℝ)=11.301 by norm_num] at L
 --> L : ∫ (a : X), ∑ i, (∑ a_1, 1 / ‖a i - R a_1‖) * f a ^ 2 ≤ (∫ (x : Fin 6 → Space), kinetic (fun x => 1) f x) + 11.301
 have:0≤∫x,kinetic (fun _=>1) f x := by rw [T];/-> ⊢ 0 ≤ ∑ i, (∑ k, ∫ (x : Fin 6 → Space), (fderiv ℝ f x) (ee i k) ^ 2) / 2 -/ positivity
 --> this : 0 ≤ ∫ (x : Fin 6 → Space), kinetic (fun x => 1) f x
 have:0≤∫x,W x*f x^2 := by unfold W;/-> ⊢ 0 ≤ ∫ (x : X), (∑ i, ∑ j < i, 1 / ‖x i - x j‖) * f x ^ 2 -/ positivity
 have:0≤∫x:X,∑i,(∑a,1/‖x i-R a‖)*f x^2 := by positivity
 have V:=integral_sub' (C.add K) B
 --> V : ∫ (a : X), ((fun x => Z * f x ^ 2) + kinetic (fun x => 1) f - fun a => ∑ i, (∑ a_1, 1 / ‖a i - R a_1‖) * f a ^ 2) a = (∫ (a : X), ((fun x => Z * f x ^ 2) + kinetic (fun x => 1) f) a) - ∫ (a : X), ∑ i, (∑ a_1, 1 / ‖a i - R a_1‖) * f a ^ 2
 rw [integral_add' C K,integral_const_mul,N] at V
 --> V : … = (Z * 1 + ∫ (a : X), kinetic (fun x => 1) f a) - …
 set u:=(fun x=>Z*f x^2)+kinetic (fun _=>1) f-fun x=>∑i,(∑a,1/‖x i-R a‖)*f x^2
 have E:M.energy f=∫x,u x+W x*f x^2 := by
  unfold Particles.energy;congr 1;ext x;rw [pot];simp only [u,Pi.add_apply,Pi.sub_apply,←Finset.sum_mul,M,molecule];/-> x : Fin 6 → Space  ⊢ kinetic (fun x => 1) f x + (W x - ∑ i, ∑ a, 1 / ‖x i - R a‖ + Z) * f x ^ 2 = Z * f x ^ 2 + kinetic (fun x => 1) f x - (∑ i, ∑ a, 1 / ‖x i - R a‖) * f x ^ 2 + W x * f x ^ 2 -/ ring
 rw [E]
 --> ⊢ Z - 11.301 ≤ ∫ (x : Fin 6 → Space), u x + W x * f x ^ 2 ∧ ∫ (x : Fin 6 → Space), u x + W x * f x ^ 2 ≤ …
 by_cases w:Integrable fun x=>W x*f x^2
 --> w : Integrable (fun x => W x * f x ^ 2) volume
 · rw [integral_add D w];/-> ⊢ Z - 11.301 ≤ (∫ (a : X), u a) + ∫ (a : X), W a * f a ^ 2 ∧ (∫ (a : X), u a) + ∫ (a : X), W a * f a ^ 2 ≤ … -/ constructor <;> linarith
 --> w : ¬Integrable (fun x => W x * f x ^ 2) volume
 · rw [integral_undef (f:=fun x=>u x+W x*f x^2) fun h=>w ((integrable_add_iff_integrable_right' D).1 h)]
   --> ⊢ Z - 11.301 ≤ 0 ∧ 0 ≤ (Z + ∫ (x : Fin 6 → Space), kinetic (fun x => 1) f x) + ∫ (x : X), W x * f x ^ 2
   constructor <;> linarith [Zb.1,Zb.2]
lemma sc (f:X→ℝ) {t:ℝ} (h:0<t):∫x,f (t•x)=(∫x,f x)/t^18 := by
 rw [Measure.integral_comp_smul];/-> ⊢ |(t ^ Module.finrank ℝ X)⁻¹| • ∫ (x : X), f x = (∫ (x : X), f x) / t ^ 18 -/ simp [Module.finrank_pi_fintype,abs_of_pos h,div_eq_inv_mul]
lemma gr (H:Facts) (P) (f:X→ℝ) (c:ContDiff ℝ (⊤:ℕ∞) f) (s:HasCompactSupport f) (y) (n:f y≠0)
 (al:∀a t:ℝ,(M.restrict P).Allowed fun x=>a*f (t•x)):
 Z-11.301≤(M.restrict P).groundEnergy ∧ (M.restrict P).groundEnergy≤Z := by
 have N:0<∫x,f x^2:=integral_pos_of_integrable_nonneg_nonzero (x:=y) (c.continuous.pow 2) (by simpa using I c s (continuous_const (y:=1))) (fun x=>sq_nonneg _) (by simpa)
 obtain ⟨a,ha⟩:∃a:ℝ,a^2*(∫x,f x^2)=1:=⟨√(∫x,f x^2)⁻¹,by rw [Real.sq_sqrt (by positivity)];/-> ⊢ (∫ (x : X), f x ^ 2)⁻¹ * ∫ (x : X), f x ^ 2 = 1 -/ field_simp⟩
 let F (t:ℝ) (x:X):=a*t^9*f (t•x)
 have A (t) (h:0<t):(M.restrict P).IsState (F t) := by
  refine ⟨by unfold F;fun_prop,(s.comp_smul h.ne').mul_left,al _ _,?_⟩
  --> ⊢ ∫ (x : Fin 6 → Space), F t x ^ 2 = 1
  simp only [F,mul_pow];rw [integral_const_mul,sc (f ·^2) h];field_simp;/-> ⊢ a ^ 2 * ∫ (x : X), f x ^ 2 = 1 -/ exact ha
 refine ⟨le_csInf ⟨_,_,A 1 one_pos,rfl⟩ (by rintro _ ⟨f,h,rfl⟩;exact (bd H h).1),?_⟩
 --> ⊢ (M.restrict P).groundEnergy ≤ Z
 let U (t:ℝ):=Z+a^2*t^2*(∫x,kinetic (fun _=>1) f x)+a^2*t*∫x,W x*f x^2
 have T:Tendsto U (𝓝[>] 0) (𝓝 Z):=(Continuous.tendsto' (by fun_prop) 0 Z (by simp [U])).mono_left nhdsWithin_le_nhds
 apply ge_of_tendsto T
 --> ⊢ ∀ᶠ (c : ℝ) in 𝓝[>] 0, (M.restrict P).groundEnergy ≤ U c
 filter_upwards [self_mem_nhdsWithin] with t (h:0<t)
 --> t : ℝ;  h : 0 < t  ⊢ (M.restrict P).groundEnergy ≤ U t
 refine le_trans (csInf_le ⟨Z-11.301,by rintro _ ⟨f,h,rfl⟩;exact (bd H h).1⟩ ⟨_,A t h,rfl⟩) ((bd H (A t h)).2.trans_eq ?_)
 --> ⊢ (Z + ∫ (x : Fin 6 → Space), kinetic (fun x => 1) (F t) x) + ∫ (x : X), W x * F t x ^ 2 = U t
 have B (x):kinetic (fun _=>1) (F t) x=a^2*t^20*kinetic (fun _=>1) f (t•x) := by
  have d:HasFDerivAt (F t) _ x:=((c.differentiable (by simp) _).hasFDerivAt.comp x ((hasFDerivAt_id (𝕜:=ℝ) x).const_smul t)).const_mul (a*t^9)
  --> d : HasFDerivAt (F t) ((a * t ^ 9) • fderiv ℝ f ((t • id) x) ∘SL (t • ContinuousLinearMap.id ℝ (Fin 6 → Space))) x
  simp only [kinetic,d.fderiv,Finset.mul_sum];congr! 2;simp;/-> x✝¹ : Fin 6;  a✝¹ : x✝¹ ∈ Finset.univ;  x✝ : Fin 3;  a✝ : x✝ ∈ Finset.univ  ⊢ (a * t ^ 9 * (t * (fderiv ℝ f (t • x)) (Pi.single x✝¹ (EuclideanSpace.single x✝ 1)))) ^ 2 / 2 = a ^ 2 * t ^ 20 * ((fderiv ℝ f (t • x)) (Pi.single x✝¹ (EuclideanSpace.single x✝ 1)) ^ 2 / 2) -/ ring
 --> B : ∀ (x : Fin 6 → Space), kinetic (fun x => 1) (F t) x = a ^ 2 * t ^ 20 * kinetic (fun x => 1) f (t • x)
 have C (x):W x*F t x^2=a^2*t^19*(W (t•x)*f (t•x)^2) := by
  have:W (t•x)=W x*t⁻¹ := by simp [W,←smul_sub,norm_smul,abs_of_pos h,Finset.sum_mul]
  rw [this];unfold F;/-> ⊢ W x * (a * t ^ 9 * f (t • x)) ^ 2 = a ^ 2 * t ^ 19 * (W x * t⁻¹ * f (t • x) ^ 2) -/ field_simp
 simp only [B,C,integral_const_mul,U]
 --> ⊢ (Z + a ^ 2 * t ^ 20 * ∫ (a : Fin 6 → Space), kinetic (fun x => 1) f (t • a)) + a ^ 2 * t ^ 19 * ∫ (a : X), W (t • a) * f (t • a) ^ 2 = (Z + a ^ 2 * t ^ 2 * ∫ (x : Fin 6 → Space), kinetic (fun x => 1) f x) + a ^ 2 * t * ∫ (x : X), W x * f x ^ 2
 rw [sc _ h,sc (fun x=>W x*f x^2) h];/-> ⊢ Z + a ^ 2 * t ^ 20 * ((∫ (x : X), kinetic (fun x => 1) f x) / t ^ 18) + a ^ 2 * t ^ 19 * ((∫ (x : X), W x * f x ^ 2) / t ^ 18) = … -/ field_simp
def Q (x:X):=∑i,∑k,x i k^2
lemma Qs (x:X) (i j):Q (x∘Equiv.swap i j)=Q x:=Equiv.sum_comp (Equiv.swap i j) fun i=>∑k,x i k^2
lemma Qr (x:X) (t):Q (rotateAboutZ t∘x)=Q x := by
 apply Finset.sum_congr rfl;intro i _;simp [Fin.sum_univ_three,rotateAboutZ]
 --> i : Fin 6;  a✝ : i ∈ Finset.univ
 --> ⊢ (Real.cos t * (x i).ofLp 0 - Real.sin t * (x i).ofLp 1) ^ 2 + (Real.sin t * (x i).ofLp 0 + Real.cos t * (x i).ofLp 1) ^ 2 = (x i).ofLp 0 ^ 2 + (x i).ofLp 1 ^ 2
 linear_combination (x i 0^2+x i 1^2)*Real.sin_sq_add_cos_sq t
lemma Qn (x:X):Q ((fun r=> -r)∘x)=Q x := by simp [Q]
lemma Qm (x:X):Q ((fun r:Space=>!₂[r 0,-r 1,r 2])∘x)=Q x := by simp [Q,Fin.sum_univ_three]
lemma go (H:Facts) (P) (f:X→ℝ) (c:ContDiff ℝ (⊤:ℕ∞) f) (y) (n:f y≠0) (m:ℕ)
 (ho:∀(t:ℝ) x,f (t•x)=t^m*f x) (al:∀b:ℝ→ℝ,(M.restrict P).Allowed fun x=>b (Q x)*f x):
 Z-11.301≤(M.restrict P).groundEnergy ∧ (M.restrict P).groundEnergy≤Z := by
 apply gr H P (fun x=>Real.smoothTransition (Q y+1-Q x)*f x) (by unfold Q;fun_prop) _ y (by simpa)
 --> ⊢ ∀ (a t : ℝ), (M.restrict P).Allowed fun x => a * ((Q y + 1 - Q (t • x)).smoothTransition * f (t • x))
 · intro a t
   --> a t : ℝ
   convert al (fun q=>a*Real.smoothTransition (Q y+1-t^2*q)*t^m) using 2 with x
   --> x : Fin 6 → Space  ⊢ … = a * (Q y + 1 - t ^ 2 * Q x).smoothTransition * t ^ m * f x
   have:Q (t•x)=t^2*Q x := by simp [Q,mul_pow,Finset.mul_sum]
   rw [this,ho];/-> ⊢ a * (… * (t ^ m * f x)) = a * (Q y + 1 - t ^ 2 * Q x).smoothTransition * t ^ m * f x -/ ring
 --> ⊢ HasCompactSupport fun x => (Q y + 1 - Q x).smoothTransition * f x
 · apply HasCompactSupport.intro (isCompact_closedBall (0:X) √(Q y+1))
   --> ⊢ ∀ x ∉ Metric.closedBall 0 √(Q y + 1), (Q y + 1 - Q x).smoothTransition * f x = 0
   intro x h
   --> x : X;  h : x ∉ Metric.closedBall 0 √(Q y + 1)
   rw [Real.smoothTransition.zero_of_nonpos,zero_mul]
   --> ⊢ Q y + 1 - Q x ≤ 0
   contrapose! h
   --> h : 0 < Q y + 1 - Q x  ⊢ x ∈ Metric.closedBall 0 √(Q y + 1)
   rw [mem_closedBall_zero_iff,pi_norm_le_iff_of_nonneg (by positivity)]
   --> ⊢ ∀ (i : Fin 6), ‖x i‖ ≤ √(Q y + 1)
   intro i;apply Real.le_sqrt_of_sq_le
   --> i : Fin 6  ⊢ ‖x i‖ ^ 2 ≤ Q y + 1
   have:∑k,x i k^2≤Q x:=Finset.single_le_sum (f:=fun i=>∑k,x i k^2) (by intros;positivity) (Finset.mem_univ i)
   rw [EuclideanSpace.real_norm_sq_eq];/-> ⊢ ∑ i_1, (x i).ofLp i_1 ^ 2 ≤ Q y + 1 -/ linarith
def V4 (a b c d:ℝ):=(a-b)*(a-c)*(a-d)*(b-c)*(b-d)*(c-d)
def DD (z w:Fin 6→ℝ):=w 0*V4 (z 1) (z 2) (z 3) (z 4)-w 1*V4 (z 0) (z 2) (z 3) (z 4)+w 2*V4 (z 0) (z 1) (z 3) (z 4)-w 3*V4 (z 0) (z 1) (z 2) (z 4)+w 4*V4 (z 0) (z 1) (z 2) (z 3)
def PP (w:Space→ℝ) (x:X):=DD (x · 2) (fun i=>w (x i))
set_option maxHeartbeats 4000000
lemma pa (b:ℝ→ℝ) (w):Pauli 5 fun x=>b (Q x)*PP w x := by
 intro i j h k x;simp only [Qs]
 --> i j : Fin 6;  h : i ≠ j;  k : ↑i < 5 ↔ ↑j < 5;  x : Fin 6 → Space
 --> ⊢ b (Q x) * PP w (x ∘ ⇑(Equiv.swap i j)) = -(b (Q x) * PP w x)
 fin_cases i <;> fin_cases j <;> simp at h k <;> simp [PP,DD,V4,Equiv.swap_apply_def] <;> ring
lemma pu (b:ℝ→ℝ) (w):PureSpin 5 fun x=>b (Q x)*PP w x := by
 intro j h x;obtain rfl:j=5:=by omega
 --> x : Fin 6 → Space
 --> ⊢ (fun x => b (Q x) * PP w x) x = ∑ i with ↑i < 5, (fun x => b (Q x) * PP w x) (x ∘ ⇑(Equiv.swap i 5))
 simp only [Qs,Finset.sum_filter,Fin.sum_univ_six]
 --> ⊢ b (Q x) * PP w x = (((((if ↑0 < 5 then b (Q x) * PP w (x ∘ ⇑(Equiv.swap 0 5)) else 0) + if ↑1 < 5 then b (Q x) * PP w (x ∘ ⇑(Equiv.swap 1 5)) else 0) + if ↑2 < 5 then b (Q x) * PP w (x ∘ ⇑(Equiv.swap 2 5)) else 0) + if ↑3 < 5 then b (Q x) * PP w (x ∘ ⇑(Equiv.swap 3 5)) else 0) + if ↑4 < 5 then b (Q x) * PP w (x ∘ ⇑(Equiv.swap 4 5)) else 0) + if ↑5 < 5 then b (Q x) * PP w (x ∘ ⇑(Equiv.swap 5 5)) else 0
 simp [PP,DD,V4,Equiv.swap_apply_def];ring
macro "fin":tactic=>`(tactic|(simp [PP,DD,V4,rotateAboutZ,-mul_eq_mul_left_iff] <;> ring))
theorem main : Facts → Claim (-11.301) ∧ ¬Claim (11.30101) := by
 intro H
 --> H : Facts
 have A:Z-11.301≤reference.groundEnergy ∧ reference.groundEnergy≤Z := by
  refine go H _ (PP (· 2^4)) (by unfold PP DD V4;fun_prop) (fun i=>!₂[0,0,(i:ℕ)]) (by simp [PP,DD,V4] <;> norm_num) 10 (by intros;fin) fun b=>⟨pa _ _,pu _ _,?_,?_,?_⟩
  --> b : ℝ → ℝ  ⊢ HasAxialMomentum 0 fun x => b (Q x) * PP (fun x => x.ofLp 2 ^ 4) x
  · intro t x;simp only [Qr];/-> t : ℝ;  x : Fin 6 → Space  ⊢ b (Q x) * PP (fun x => x.ofLp 2 ^ 4) (rotateAboutZ t ∘ x) + b (Q x) * PP (fun x => x.ofLp 2 ^ 4) (rotateAboutZ (-t) ∘ x) = 2 * Real.cos (↑0 * t) * (b (Q x) * PP (fun x => x.ofLp 2 ^ 4) x) -/ fin
  --> b : ℝ → ℝ
  --> ⊢ HasSign (fun r => !₂[r.ofLp 0, -r.ofLp 1, r.ofLp 2]) 1 fun x => b (Q x) * PP (fun x => x.ofLp 2 ^ 4) x
  · intro x;simp only [Qm];/-> x : Fin 6 → Space  ⊢ b (Q x) * PP (fun x => x.ofLp 2 ^ 4) (… ∘ x) = 1 * (b (Q x) * PP (fun x => x.ofLp 2 ^ 4) x) -/ fin
  --> b : ℝ → ℝ  ⊢ HasSign (fun r => -r) 1 fun x => b (Q x) * PP (fun x => x.ofLp 2 ^ 4) x
  · intro x;simp only [Qn];/-> x : Fin 6 → Space  ⊢ b (Q x) * PP (fun x => x.ofLp 2 ^ 4) ((fun r => -r) ∘ x) = 1 * (b (Q x) * PP (fun x => x.ofLp 2 ^ 4) x) -/ fin
 have B:Z-11.301≤ states.groundEnergy ∧ states.groundEnergy≤Z := by
  refine go H _ (PP fun r=>r 0*r 2) (by unfold PP DD V4;fun_prop) (fun i=>!₂[(i:ℕ)^3,0,(i:ℕ)]) (by simp [PP,DD,V4] <;> norm_num) 8 (by intros;fin) fun b=>⟨pa _ _,pu _ _,?_,?_⟩
  --> b : ℝ → ℝ  ⊢ HasAxialMomentum 1 fun x => b (Q x) * PP (fun r => r.ofLp 0 * r.ofLp 2) x
  · intro t x;simp only [Qr];/-> t : ℝ;  x : Fin 6 → Space  ⊢ b (Q x) * PP (fun r => r.ofLp 0 * r.ofLp 2) (rotateAboutZ t ∘ x) + b (Q x) * PP (fun r => r.ofLp 0 * r.ofLp 2) (rotateAboutZ (-t) ∘ x) = 2 * Real.cos (↑1 * t) * (b (Q x) * PP (fun r => r.ofLp 0 * r.ofLp 2) x) -/ fin
  --> b : ℝ → ℝ  ⊢ HasSign (fun r => -r) 1 fun x => b (Q x) * PP (fun r => r.ofLp 0 * r.ofLp 2) x
  · intro x;simp only [Qn];/-> x : Fin 6 → Space  ⊢ b (Q x) * PP (fun r => r.ofLp 0 * r.ofLp 2) ((fun r => -r) ∘ x) = 1 * (b (Q x) * PP (fun r => r.ofLp 0 * r.ofLp 2) x) -/ fin
 unfold Claim quantity
 --> ⊢ -11.301 ≤ states.groundEnergy - reference.groundEnergy ∧ ¬11.30101 ≤ states.groundEnergy - reference.groundEnergy
 constructor <;> linarith [A.1,A.2,B.1,B.2]
```
